# BSi¹⁶⁺: spin contact: bounds proved in Lean

## Problem

I want rigorous lower and upper bounds on the Fermi contact spin density in the lowest state of BSi¹⁶⁺ with its nuclei 0.9 bohr apart, among the states with 2 of the 3 spins up. That is the density of spin-up electrons less that of spin-down electrons at the boron nucleus at (0, 0, 0.663), in bohr⁻³. The Hamiltonian is the nonrelativistic Coulomb one, with fixed point nuclei, whose positions the Lean file below gives in bohr. If the lowest level is degenerate, I want the least value over its real wave functions.

## Result

The exact value is between -17901 and 29167.01.

## The claim in Lean 4

```lean
import Mathlib

open MeasureTheory

abbrev Space := EuclideanSpace ℝ (Fin 3)

/-- `N` quantum particles: their masses, their potential energy, and a condition on their wave function. -/
structure Particles (N : ℕ) where
  mass : Fin N → ℝ
  potential : (Fin N → Space) → ℝ
  Allowed : ((Fin N → Space) → ℝ) → Prop

def Particles.IsState {N : ℕ} (S : Particles N) (ψ : (Fin N → Space) → ℝ) : Prop :=
  ContDiff ℝ (⊤ : ℕ∞) ψ ∧ HasCompactSupport ψ ∧ S.Allowed ψ ∧ ∫ x, ψ x ^ 2 = 1

noncomputable def kinetic {N : ℕ} (mass : Fin N → ℝ) (ψ : (Fin N → Space) → ℝ)
    (x : Fin N → Space) : ℝ :=
  ∑ i, ∑ k, fderiv ℝ ψ x (Pi.single i (EuclideanSpace.single k 1)) ^ 2 / (2 * mass i)

noncomputable def Particles.energy {N : ℕ} (S : Particles N) (ψ : (Fin N → Space) → ℝ) : ℝ :=
  ∫ x, (kinetic S.mass ψ x + S.potential x * ψ x ^ 2)

noncomputable def Particles.groundEnergy {N : ℕ} (S : Particles N) : ℝ :=
  sInf (S.energy '' {ψ | S.IsState ψ})

/-- The Pauli principle for electrons, of which the first `up` have spin up and the rest spin down. -/
def Pauli {N : ℕ} (up : ℕ) (ψ : (Fin N → Space) → ℝ) : Prop :=
  ∀ i j : Fin N, i ≠ j → (i.val < up ↔ j.val < up) → ∀ x, ψ (x ∘ Equiv.swap i j) = -ψ x

/-- The Coulomb energy of electrons at `x`, among nuclei given as (charge, position). -/
noncomputable def coulomb {N : ℕ} (nuclei : List (ℝ × Space)) (x : Fin N → Space) : ℝ :=
  ∑ i, ((∑ j ∈ Finset.Iio i, 1 / ‖x i - x j‖) - (nuclei.map fun n => n.1 / ‖x i - n.2‖).sum)

/-- The Coulomb repulsion of the nuclei, with each pair counted once. -/
noncomputable def nuclearRepulsion : List (ℝ × Space) → ℝ
  | [] => 0
  | n :: rest => (rest.map fun m => n.1 * m.1 / ‖n.2 - m.2‖).sum + nuclearRepulsion rest

/-- `N` electrons, `up` of them with spin up, among fixed nuclei. -/
noncomputable def molecule (N up : ℕ) (nuclei : List (ℝ × Space)) : Particles N where
  mass _ := 1
  potential x := coulomb nuclei x + nuclearRepulsion nuclei
  Allowed := Pauli up

/-- The same particles, with a further condition on their wave function. -/
def Particles.restrict {N : ℕ} (S : Particles N) (P : ((Fin N → Space) → ℝ) → Prop) : Particles N :=
  { S with Allowed := fun ψ => S.Allowed ψ ∧ P ψ }

/-- The same particles, with `V` added to their potential energy. -/
def Particles.perturb {N : ℕ} (S : Particles N) (V : (Fin N → Space) → ℝ) : Particles N :=
  { S with potential := fun x => S.potential x + V x }

/-- The energy levels, by the min-max principle. They are counted from 0, with multiplicity. -/
noncomputable def Particles.level {N : ℕ} (S : Particles N) (k : ℕ) : ℝ :=
  sInf {E | ∃ ψ : Fin (k + 1) → (Fin N → Space) → ℝ, ∀ c : Fin (k + 1) → ℝ, ∑ a, c a ^ 2 = 1 →
    S.IsState (∑ a, c a • ψ a) ∧ S.energy (∑ a, c a • ψ a) ≤ E}

noncomputable def mean {N : ℕ} (f ψ : (Fin N → Space) → ℝ) : ℝ :=
  ∫ x, f x * ψ x ^ 2

/-- The value of `A` in the ground state, or its least value if there are several: the lower limit of
`A ψ` as the energy of `ψ` tends to the lowest. -/
noncomputable def Particles.groundValue {N : ℕ} (S : Particles N) (A : ((Fin N → Space) → ℝ) → ℝ) : ℝ :=
  sSup {a | ∃ ε > 0, ∀ ψ, S.IsState ψ → S.energy ψ ≤ S.groundEnergy + ε → a ≤ A ψ}

/-- The ground state's mean of a singular function, given as the limit of `f a` as `a` falls to 0. -/
noncomputable def Particles.singularMean {N : ℕ} (S : Particles N)
    (f : ℝ → (Fin N → Space) → ℝ) : ℝ :=
  Filter.liminf (fun a => S.groundValue (mean (f a))) (nhdsWithin 0 (Set.Ioi 0))

/-- As `a` falls to 0, `spike a ‖y‖` tends to Dirac's delta function in three dimensions. -/
noncomputable def spike (a r : ℝ) : ℝ :=
  3 * a ^ 2 / (4 * Real.pi * Real.sqrt (r ^ 2 + a ^ 2) ^ 5)

/-- The sum of `g` over the electrons with spin up, less its sum over those with spin down. -/
noncomputable def spinSum {N : ℕ} (up : ℕ) (g : Space → ℝ) (x : Fin N → Space) : ℝ :=
  ∑ i : Fin N, if i.val < up then g (x i) else -g (x i)

noncomputable def nuclei : List (ℝ × Space) :=
  [(14, !₂[0, 0, -0.237]), (5, !₂[0, 0, 0.663])]

noncomputable def quantity : ℝ :=
  (molecule 3 2 nuclei).singularMean fun a => spinSum 2 fun y => spike a ‖y - !₂[0, 0, 0.663]‖

def Claim (bound : ℝ) : Prop :=
  bound ≤ quantity
```

No numerical facts are assumed, so `Facts` below is just `True`.

## Proof

Comments that start with `-->` or `/->` are Lean's own output: what is new in the first goal and its hypotheses before the next tactic, apart from very long entries. In them, … is a subterm that hasn't changed since that goal or hypothesis was last shown.

```lean
noncomputable section
namespace S
open Filter Topology
abbrev X := Fin 3 → Space
abbrev e (j k : Fin 3) : X := Pi.single j (EuclideanSpace.single k 1)
notation "Sm" => ContDiff ℝ ((⊤:ℕ∞):WithTop ℕ∞)
def D (f:X→ℝ) (j k:Fin 3) (x:X) := fderiv ℝ f x (e j k)
variable {f g p:X→ℝ} {a:ℝ}
@[fun_prop] lemma cD (h:Sm f) (j k) : Continuous (D f j k) :=
 (h.continuous_fderiv (by simp)).clm_apply continuous_const
lemma ld (h:Sm f) (j k x) : HasDerivAt (fun t:ℝ=>f (x+t•e j k)) (D f j k x) 0 :=
 (h.differentiable (by simp) x).hasFDerivAt.hasLineDerivAt _
lemma Dm (h:Sm f) (i:Sm g) (j k x) : D (fun x=>f x*g x) j k x=D f j k x*g x+f x*D g j k x := by
 simpa using (ld (h.mul i) j k x).unique ((ld h j k x).mul (ld i j k x))
lemma ig (h:HasCompactSupport p) (c:Continuous f)
 (z:∀x,p x=0→(∀j k,D p j k x=0)→f x=0 := by intro x h1 h2; simp [h1,h2]) : Integrable f :=
 c.integrable_of_hasCompactSupport (HasCompactSupport.intro h fun x hx=>
 z x (image_eq_zero_of_notMem_tsupport hx) (by simp [D,fderiv_of_notMem_tsupport ℝ hx]))
lemma ibp (s:Sm p) (c:HasCompactSupport p) (j) (F:Fin 3→X→ℝ) (h:∀k,Sm (F k))
 (i:Integrable f) (i':Integrable g)
 (l:∀x,f x+∑k,(D (F k) j k x*p x^2+2*F k x*p x*D p j k x)*(-1)≤g x) : ∫x,f x≤∫x,g x := by
 have A k : Integrable (fun x=>(D (F k) j k x*p x^2+2*F k x*p x*D p j k x)*(-1)) := by
  have:=h k
  --> this : ContDiff ℝ (↑⊤) (F k)
  exact ig c (by fun_prop)
 have B k : ∫x,(D (F k) j k x*p x^2+2*F k x*p x*D p j k x)*(-1)=0 := by
  have hk:=h k
  --> hk : ContDiff ℝ (↑⊤) (F k)
  have a:Integrable fun x=>D (F k) j k x*(p x*p x):=ig c (by fun_prop)
  have b:Integrable fun x=>F k x*D (fun x=>p x*p x) j k x:=by
   simp only [Dm s s]; /-> ⊢ Integrable (fun x => F k x * (D p j k x * p x + p x * D p j k x)) volume -/ exact ig c (by fun_prop)
  have q:∫x,F k x*D (fun x=>p x*p x) j k x= -∫x,D (F k) j k x*(p x*p x):=
   integral_mul_fderiv_eq_neg_fderiv_mul_of_integrable a b (ig c (by fun_prop)) (fun x _=>hk.differentiable (by simp) x) (fun x _=>(s.mul s).differentiable (by simp) x)
  rw [eq_neg_iff_add_eq_zero,←integral_add b a] at q
  --> q : ∫ (a : X), F k a * D (fun x => p x * p x) j k a + D (F k) j k a * (p a * p a) = 0
  rw [integral_mul_const]; apply mul_eq_zero_of_left
  --> ⊢ ∫ (a : X), D (F k) j k a * p a ^ 2 + 2 * F k a * p a * D p j k a = 0
  rw [←q]; congr 1; ext x; rw [Dm s s]; /-> x : X  ⊢ D (F k) j k x * p x ^ 2 + 2 * F k x * p x * D p j k x = F k x * (D p j k x * p x + p x * D p j k x) + D (F k) j k x * (p x * p x) -/ ring
 have C:=integrable_finset_sum Finset.univ fun k _=>A k
 --> C : Integrable (fun a => ∑ i, (D (F i) j i a * p a ^ 2 + 2 * F i a * p a * D p j i a) * -1) volume
 have:=integral_mono (i.fun_add C) i' l
 --> this : ∫ (x : X), f x + ∑ i, (D (F i) j i x * p x ^ 2 + 2 * F i x * p x * D p j i x) * -1 ≤ ∫ (x : X), g x
 rw [integral_add i C,integral_finset_sum _ fun k _=>A k] at this
 --> this : (∫ (a : X), f a) + ∑ i, ∫ (a : X), (D (F i) j i a * p a ^ 2 + 2 * F i a * p a * D p j i a) * -1 ≤ ∫ (x : X), g x
 simpa only [B,Finset.sum_const_zero,add_zero] using this
def u (a:ℝ) (y:Space) := (√(‖y‖^2+a^2))⁻¹
lemma up (h:0<a) (y) : 0<u a y := by unfold u; positivity
lemma ns (y:Space) : ‖y‖^2=y 0^2+y 1^2+y 2^2 := by simp [EuclideanSpace.norm_sq_eq,Fin.sum_univ_three]
lemma ue (h:0<a) (y) : u a y^2*(‖y‖^2+a^2)=1 := by
 rw [u,inv_pow,Real.sq_sqrt (by positivity)]; field_simp
lemma ul (h:0<a) (y) : u a y*‖y‖≤1 ∧ u a y*a≤1 := by
 have:=ue h y
 constructor <;> nlinarith [sq_nonneg (u a y*a),sq_nonneg (u a y*‖y‖)]
lemma us (h:0<a) {y:X→Space} (s:Sm y) : Sm fun x=>u a (y x) :=
 (((s.norm_sq ℝ).add contDiff_const).sqrt fun x=>by positivity).inv fun x=>by positivity
def Y (j:Fin 3) (y:X→Space) := Sm y ∧ ∀x k (t:ℝ),y (x+t•e j k)=y x+t•EuclideanSpace.single k 1
lemma yc (j c) : Y j fun x=>x j-c := ⟨by fun_prop,by intros; simp; /-> x✝ : X;  t✝ : ℝ  ⊢ x✝ j + t✝ • EuclideanSpace.single k✝ 1 - c = x✝ j - c + t✝ • EuclideanSpace.single k✝ 1 -/ abel⟩
lemma Du (h:0<a) {j y} (s:Y j y) (k x) : D (fun x=>u a (y x)) j k x= -(y x k*u a (y x)^3) := by
 apply (ld (us h s.1) j k x).unique
 --> ⊢ HasDerivAt (fun t => u a (y (x + t • e j k))) (-((y x).ofLp k * u a (y x) ^ 3)) 0
 simp only [s.2,u]
 --> ⊢ HasDerivAt (fun t => (√(‖y x + t • EuclideanSpace.single k 1‖ ^ 2 + a ^ 2))⁻¹) (-((y x).ofLp k * (√(‖y x‖ ^ 2 + a ^ 2))⁻¹ ^ 3)) 0
 have A:=((((hasDerivAt_id' (0:ℝ)).smul_const (EuclideanSpace.single k (1:ℝ))).const_add (y x)).norm_sq).add_const (a^2)
 --> A : HasDerivAt (fun x_1 => ‖y x + x_1 • EuclideanSpace.single k 1‖ ^ 2 + a ^ 2) (2 * inner ℝ (y x + 0 • EuclideanSpace.single k 1) (1 • EuclideanSpace.single k 1)) 0
 refine ((A.sqrt (by positivity)).inv (by positivity)).congr_deriv ?_
 --> ⊢ -(2 * inner ℝ (y x + 0 • EuclideanSpace.single k 1) (1 • EuclideanSpace.single k 1) / (2 * √(‖y x + 0 • EuclideanSpace.single k 1‖ ^ 2 + a ^ 2))) / √(‖y x + 0 • EuclideanSpace.single k 1‖ ^ 2 + a ^ 2) ^ 2 = -…
 simp [EuclideanSpace.inner_single_right]; /-> ⊢ -(2 * (y x).ofLp k / (2 * √(‖y x‖ ^ 2 + a ^ 2))) / √(‖y x‖ ^ 2 + a ^ 2) ^ 2 = -((y x).ofLp k * (√(‖y x‖ ^ 2 + a ^ 2) ^ 3)⁻¹) -/ field_simp
lemma ys {j y} (s:Y j y) (k) : Sm fun x=>y x k := contDiff_euclidean.1 s.1 k
lemma Dy {j y} (s:Y j y) (k x) : D (fun x=>y x k) j k x=1 := by
 apply (ld (ys s k) j k x).unique
 --> ⊢ HasDerivAt (fun t => (y (x + t • e j k)).ofLp k) 1 0
 simp only [s.2]; /-> ⊢ HasDerivAt (fun t => (y x + t • EuclideanSpace.single k 1).ofLp k) 1 0 -/ simpa using (hasDerivAt_id' (0:ℝ)).const_add (y x k)
lemma fat {F:ℕ→X→ℝ} {C:ℝ} (i:∀n,Integrable (F n)) (z:∀n x,0≤F n x)
 (t:∀x,Tendsto (F · x) atTop (𝓝 (f x))) (l:∀n,∫x,F n x≤C) : Integrable f ∧ ∫x,f x≤C := by
 have m:=aestronglyMeasurable_of_tendsto_ae atTop (fun n=>(i n).1) (.of_forall t)
 --> m : AEStronglyMeasurable f volume
 have z':0≤ᵐ[volume]f:=.of_forall fun x=>ge_of_tendsto' (t x) (z · x)
 have A:=lintegral_liminf_le' (u:=atTop) fun n=>(i n).aemeasurable.ennreal_ofReal
 --> A : ∫⁻ (a : X), liminf (fun i => ENNReal.ofReal (F i a)) atTop ∂volume ≤ liminf (fun i => ∫⁻ (a : X), ENNReal.ofReal (F i a) ∂volume) atTop
 simp only [fun x=>(ENNReal.tendsto_ofReal (t x)).liminf_eq] at A
 --> A : ∫⁻ (a : X), ENNReal.ofReal (f a) ∂volume ≤ liminf (fun i => ∫⁻ (a : X), ENNReal.ofReal (F i a) ∂volume) atTop
 have B:∫⁻x,ENNReal.ofReal (f x)≤.ofReal C:=A.trans (liminf_le_of_frequently_le' (.of_forall fun n=>by
  --> n : ℕ  ⊢ ∫⁻ (a : X), ENNReal.ofReal (F n a) ∂volume ≤ ENNReal.ofReal C
  rw [←ofReal_integral_eq_lintegral_ofReal (i n) (.of_forall (z n))]; /-> ⊢ ENNReal.ofReal (∫ (x : X), F n x ∂volume) ≤ ENNReal.ofReal C -/ exact ENNReal.ofReal_le_ofReal (l n)))
 refine ⟨⟨m,(hasFiniteIntegral_iff_ofReal z').2 (B.trans_lt (by simp))⟩,?_⟩
 --> ⊢ ∫ (x : X), f x ≤ C
 rw [integral_eq_lintegral_of_nonneg_ae z' m]
 --> ⊢ (∫⁻ (a : X), ENNReal.ofReal (f a)).toReal ≤ C
 exact ENNReal.toReal_le_of_le_ofReal ((integral_nonneg (z 0)).trans (l 0)) B
@[simp] def K (p:X→ℝ) (j x) := ∑k,D p j k x^2
@[fun_prop] lemma cK (s:Sm p) (j) : Continuous (K p j) := by unfold K; /-> ⊢ Continuous fun x => ∑ k, D p j k x ^ 2 -/ fun_prop
lemma W (s:Sm p) (c:HasCompactSupport p) {j y} (hy:Y j y) (sg:Sm g) (g0:∀x,0≤g x)
 (cf:Continuous f) (H:∀x (v:Space),‖v‖≤1→ -f x≤∑k,D g j k x*v k) (l:ℝ) (l0:0<l) :
 Integrable (fun x=>g x*p x^2/‖y x‖) ∧ ∫x,g x*p x^2/‖y x‖≤
 ((∫x,g x*K p j x)+l^2*(∫x,g x*p x^2)+l*∫x,f x*p x^2)/(2*l) := by
 have cy:=hy.1.continuous
 --> cy : Continuous y
 have b0 (n:ℕ):(0:ℝ)<1/(n+1):=by positivity
 have I {b} (h:0<b):Integrable fun x=>g x*p x^2*(‖y x‖*u b (y x)^2):=
  ig c (Continuous.mul (by fun_prop) (cy.norm.mul ((us h hy.1).continuous.pow 2)))
 refine fat (fun n=>I (b0 n)) (fun n x=>by have:=g0 x; positivity) (fun x=>?_) fun n=>?_
 --> x : X
 --> ⊢ Tendsto (fun x_1 => g x * p x ^ 2 * (‖y x‖ * u (1 / (↑x_1 + 1)) (y x) ^ 2)) atTop (𝓝 (g x * p x ^ 2 / ‖y x‖))
 · by_cases z:‖y x‖=0
   --> z : ‖y x‖ = 0
   · simp [z]
   --> z : ¬‖y x‖ = 0
   have:ContinuousAt (fun b=>g x*p x^2*(‖y x‖*u b (y x)^2)) 0:=by
    unfold u; /-> ⊢ ContinuousAt (fun b => g x * p x ^ 2 * (‖y x‖ * (√(‖y x‖ ^ 2 + b ^ 2))⁻¹ ^ 2)) 0 -/ fun_prop (disch:=positivity)
   have q:g x*p x^2/‖y x‖=g x*p x^2*(‖y x‖*u 0 (y x)^2):=by simp [u]; /-> ⊢ g x * p x ^ 2 / ‖y x‖ = g x * p x ^ 2 * (‖y x‖ * (‖y x‖ ^ 2)⁻¹) -/ field_simp
   rw [q]; /-> ⊢ Tendsto … atTop (𝓝 (g x * p x ^ 2 * (‖y x‖ * u 0 (y x) ^ 2))) -/ exact this.tendsto.comp tendsto_one_div_add_atTop_nhds_zero_nat
 --> n : ℕ  ⊢ ∫ (x : X), g x * p x ^ 2 * (‖y x‖ * u (1 / (↑n + 1)) (y x) ^ 2) ≤ …
 have h:=b0 n
 --> h : 0 < 1 / (↑n + 1)
 generalize (1:ℝ)/(n+1)=b at h
 --> b : ℝ;  h : 0 < b  ⊢ ∫ (x : X), g x * p x ^ 2 * (‖y x‖ * u b (y x) ^ 2) ≤ …
 have U:=us h hy.1
 --> U : ContDiff ℝ ↑⊤ fun x => u b (y x)
 rw [le_div_iff₀ (by positivity),←integral_mul_const,←integral_const_mul,←integral_const_mul,←integral_add,←integral_add]
 rotate_left
 --> ⊢ Integrable (fun a => g a * K p j a + l ^ 2 * (g a * p a ^ 2)) volume
 iterate 4 exact ig c (by fun_prop)
 --> ⊢ ∫ (a : X), g a * p a ^ 2 * (‖y a‖ * u b (y a) ^ 2) * (2 * l) ≤ ∫ (a : X), g a * K p j a + l ^ 2 * (g a * p a ^ 2) + l * (f a * p a ^ 2)
 have L:Sm fun _:X=>l:=contDiff_const
 --> L : ContDiff ℝ ↑⊤ fun x => l
 refine ibp s c j (fun k x=>l*(g x*(u b (y x)*y x k))) (fun k=>L.mul (sg.mul (U.mul (ys hy k)))) ((I h).mul_const _) (ig c (by fun_prop)) fun x=>?_
 --> x : X
 --> ⊢ g x * p x ^ 2 * (‖y x‖ * u b (y x) ^ 2) * (2 * l) + ∑ k, (D (fun x => l * (g x * (u b (y x) * (y x).ofLp k))) j k x * p x ^ 2 + 2 * (l * (g x * (u b (y x) * (y x).ofLp k))) * p x * D p j k x) * -1 ≤ g x * K p j x + l ^ 2 * (g x * p x ^ 2) + l * (f x * p x ^ 2)
 have z k:D (fun _=>l) j k x=0:=by simp [D]
 --> z : ∀ (k : Fin 3), D (fun x => l) j k x = 0
 simp only [Dm L (sg.mul (U.mul (ys hy _))),Dm sg (U.mul (ys hy _)),Dm U (ys hy _),Du h hy,Dy hy,z,K,Fin.sum_univ_three]
 have u0:=up h (y x)
 --> u0 : 0 < u b (y x)  ⊢ (long)
 have u1:=(ul h (y x)).1
 --> u1 : u b (y x) * ‖y x‖ ≤ 1  ⊢ (long)
 have A:=H x (u b (y x)•y x) (by simpa [norm_smul,abs_of_pos u0] using u1)
 --> A : -f x ≤ ∑ k, D g j k x * (u b (y x) • y x).ofLp k  ⊢ (long)
 simp only [Fin.sum_univ_three,PiLp.smul_apply,smul_eq_mul] at A
 --> A : -f x ≤ D g j 0 x * (u b (y x) * (y x).ofLp 0) + D g j 1 x * (u b (y x) * (y x).ofLp 1) + D g j 2 x * (u b (y x) * (y x).ofLp 2)
 --> ⊢ (long)
 generalize u b (y x)=w at *
 --> w : ℝ;  u0 : 0 < w;  u1 : w * ‖y x‖ ≤ 1
 --> A : -f x ≤ D g j 0 x * (w * (y x).ofLp 0) + D g j 1 x * (w * (y x).ofLp 1) + D g j 2 x * (w * (y x).ofLp 2)
 --> ⊢ (long)
 have u2:w^2*‖y x‖^2≤1:=by rw [←mul_pow]; /-> ⊢ (w * ‖y x‖) ^ 2 ≤ 1 -/ exact pow_le_one₀ (by positivity) u1
 rw [ns] at u2
 --> u2 : w ^ 2 * ((y x).ofLp 0 ^ 2 + (y x).ofLp 1 ^ 2 + (y x).ofLp 2 ^ 2) ≤ 1  ⊢ (long)
 have G:=g0 x
 --> G : 0 ≤ g x  ⊢ (long)
 have Q:0≤g x*∑k,(D p j k x+l*w*y x k*p x)^2:=by positivity
 rw [Fin.sum_univ_three] at Q
 --> Q : 0 ≤ g x * ((D p j 0 x + l * w * (y x).ofLp 0 * p x) ^ 2 + (D p j 1 x + l * w * (y x).ofLp 1 * p x) ^ 2 + (D p j 2 x + l * w * (y x).ofLp 2 * p x) ^ 2)
 --> ⊢ (long)
 linear_combination Q+(l*p x^2)*A+(2*l*g x*p x^2*w)*u1+(g x*p x^2*(l*w+l^2))*u2
lemma W0 (s:Sm p) (c:HasCompactSupport p) {j y} (hy:Y j y) (sg:Sm g) (g0:∀x,0≤g x)
 (H:∀k x,D g j k x=0) (l:ℝ) (l0:0<l) :
 Integrable (fun x=>g x*p x^2/‖y x‖) ∧ ∫x,g x*p x^2/‖y x‖≤
 ((∫x,g x*K p j x)+l^2*(∫x,g x*p x^2))/(2*l) := by
 simpa using W (f:=fun _=>0) s c hy sg g0 continuous_const (by simp [H]) l l0
lemma Ic (s:Sm p) (c:HasCompactSupport p) {j y} (hy:Y j y) (sg:Sm g) (g0:∀x,0<g x) : Integrable (fun x=>g x*p x^2/‖y x‖) := by
 have:=(W0 (g:=fun _=>1) ((sg.sqrt fun x=>(g0 x).ne').mul s) c.mul_left hy contDiff_const (by simp) (by simp [D]) 1 one_pos).1
 --> this : Integrable (fun x => 1 * (√(g x) * p x) ^ 2 / ‖y x‖) volume
 simpa [mul_pow,Real.sq_sqrt (g0 _).le] using this
def A:Space:=!₂[0,0,-0.237]
def B:Space:=!₂[0,0,0.663]
abbrev M:=molecule 3 2 nuclei
def E:=M.groundEnergy-nuclearRepulsion nuclei
def T (g p:X→ℝ):=∫x,g x*((∑j,K p j x)/2)
def V (g p:X→ℝ):=∫x,g x*(coulomb nuclei x*p x^2)
lemma Te (s:Sm p) (c:HasCompactSupport p) (sg:Sm g) : T g p=(∑j,∫x,g x*K p j x)/2 := by
 rw [←integral_finset_sum _ fun j _=>ig c (by fun_prop),←integral_div]
 --> ⊢ T g p = ∫ (a : X), (∑ i, g a * K p i a) / 2
 simp only [T,←Finset.mul_sum,mul_div_assoc]
lemma Ve (s:Sm p) (c:HasCompactSupport p) (sg:Sm g) (g0:∀x,0<g x) :
 Integrable (fun x=>g x*(coulomb nuclei x*p x^2)) ∧ 0≤V g p+∑j,(14*(∫x,g x*p x^2/‖x j-A‖)+5*∫x,g x*p x^2/‖x j-B‖) := by
 have I j C z:=(Ic s c (yc j C) sg g0).const_mul z
 --> I : ∀ (j : Fin 3) (C : Space) (z : ℝ), Integrable (fun x => z * (g x * p x ^ 2 / ‖x j - C‖)) volume
 have J j:=(I j A 14).fun_add (I j B 5)
 --> J : ∀ (j : Fin 3), Integrable (fun i => 14 * (g i * p i ^ 2 / ‖i j - A‖) + 5 * (g i * p i ^ 2 / ‖i j - B‖)) volume
 have L:=integrable_finset_sum Finset.univ fun j _=>J j
 --> L : Integrable (fun a => ∑ i, (14 * (g a * p a ^ 2 / ‖a i - A‖) + 5 * (g a * p a ^ 2 / ‖a i - B‖))) volume
 have R:Integrable fun x:X=>∑i,∑j∈Finset.Iio i,g x*p x^2/‖x i-x j‖:=
  integrable_finset_sum _ fun i _=>integrable_finset_sum _ fun j h=>Ic (j:=i) s c ⟨by fun_prop,by intros; simp [(Finset.mem_Iio.1 h).ne]; abel⟩ sg g0
 have q x:g x*(coulomb nuclei x*p x^2)=(∑i,∑j∈Finset.Iio i,g x*p x^2/‖x i-x j‖)-∑j,(14*(g x*p x^2/‖x j-A‖)+5*(g x*p x^2/‖x j-B‖)):=by
  rw [show nuclei=[(14,A),(5,B)] from rfl]
  --> ⊢ g x * (coulomb [(14, A), (5, B)] x * p x ^ 2) = …
  simp only [coulomb,div_eq_mul_inv,←Finset.mul_sum,Fin.sum_univ_three,List.map,List.sum_cons,List.sum_nil]; ring
 simp only [V,q]
 --> ⊢ Integrable (fun x => ∑ i, ∑ j < i, g x * p x ^ 2 / ‖x i - x j‖ - ∑ j, (14 * (g x * p x ^ 2 / ‖x j - A‖) + 5 * (g x * p x ^ 2 / ‖x j - B‖))) volume ∧ 0 ≤ (∫ (x : X), ∑ i, ∑ j < i, g x * p x ^ 2 / ‖x i - x j‖ - ∑ j, (14 * (g x * p x ^ 2 / ‖x j - A‖) + 5 * (g x * p x ^ 2 / ‖x j - B‖))) + …
 refine ⟨R.sub L,?_⟩
 --> ⊢ 0 ≤ (∫ (x : X), ∑ i, ∑ j < i, g x * p x ^ 2 / ‖x i - x j‖ - ∑ j, (14 * (g x * p x ^ 2 / ‖x j - A‖) + 5 * (g x * p x ^ 2 / ‖x j - B‖))) + ∑ j, ((14 * ∫ (x : X), g x * p x ^ 2 / ‖x j - A‖) + 5 * ∫ (x : X), g x * p x ^ 2 / ‖x j - B‖)
 rw [integral_sub R L,integral_finset_sum _ fun j _=>J j]
 --> ⊢ 0 ≤ ((∫ (a : X), ∑ i, ∑ j < i, g a * p a ^ 2 / ‖a i - a j‖) - ∑ i, ∫ (a : X), 14 * (g a * p a ^ 2 / ‖a i - A‖) + 5 * (g a * p a ^ 2 / ‖a i - B‖)) + …
 simp only [integral_add (I _ A 14) (I _ B 5),integral_const_mul,sub_add_cancel]
 --> ⊢ 0 ≤ ∫ (a : X), ∑ i, ∑ j < i, g a * p a ^ 2 / ‖a i - a j‖
 exact integral_nonneg fun x=>by have:=g0 x; /-> x : X;  this : 0 < g x  ⊢ 0 x ≤ ∑ i, ∑ j < i, g x * p x ^ 2 / ‖x i - x j‖ -/ positivity
def q (p:X→ℝ) (x:X):=(∑j,K p j x)/2+coulomb nuclei x*p x^2-E*p x^2
lemma qe (s:Sm p) (c:HasCompactSupport p) (sg:Sm g) (g0:∀x,0<g x) :
 Integrable (fun x=>g x*q p x) ∧ ∫x,g x*q p x=T g p+V g p-E*∫x,g x*p x^2 := by
 have a:Integrable fun x=>g x*((∑j,K p j x)/2):=ig c (by fun_prop)
 have b:=(Ve s c sg g0).1
 --> b : Integrable (fun x => g x * (coulomb nuclei x * p x ^ 2)) volume
 have d:Integrable fun x=>E*(g x*p x^2):=ig c (by fun_prop)
 simp only [q,mul_sub,mul_add,mul_left_comm _ E]
 --> ⊢ Integrable (fun x => g x * ((∑ j, K p j x) / 2) + g x * (coulomb nuclei x * p x ^ 2) - E * (g x * p x ^ 2)) volume ∧ ∫ (x : X), g x * ((∑ j, K p j x) / 2) + g x * (coulomb nuclei x * p x ^ 2) - E * (g x * p x ^ 2) = …
 exact ⟨(a.add b).sub d,by rw [integral_sub (a.fun_add b) d,integral_add a b,integral_const_mul]; /-> ⊢ ((∫ (a : X), g a * ((∑ j, K p j a) / 2)) + ∫ (a : X), g a * (coulomb nuclei a * p a ^ 2)) - E * ∫ (a : X), g a * p a ^ 2 = … -/ rfl⟩
notation "O" => (fun _:X=>(1:ℝ))
lemma so:Sm O:=contDiff_const
lemma q1 (s:Sm p) (c:HasCompactSupport p) : Integrable (q p) ∧ ∫x,q p x=T O p+V O p-E*∫x,p x^2 := by
 simpa using qe s c so (by simp)
lemma en (h:M.IsState p) : M.energy p=(∫x,q p x)+M.groundEnergy := by
 obtain ⟨s,c,_,n⟩:=h
 --> s : ContDiff ℝ (↑⊤) p;  c : HasCompactSupport p;  left✝ : M.Allowed p
 --> n : ∫ (x : Fin 3 → Space), p x ^ 2 = 1
 have:=integral_add (q1 s c).1 (g:=fun x=>M.groundEnergy*p x^2) (ig c (by fun_prop))
 --> this : ∫ (a : X), q p a + M.groundEnergy * p a ^ 2 = (∫ (a : X), q p a) + ∫ (a : X), M.groundEnergy * p a ^ 2
 rw [integral_const_mul,n,mul_one] at this
 --> this : ∫ (a : X), q p a + M.groundEnergy * p a ^ 2 = (∫ (a : X), q p a) + M.groundEnergy
 rw [←this,Particles.energy]; congr 1; ext x
 --> x : Fin 3 → Space  ⊢ kinetic M.mass p x + M.potential x * p x ^ 2 = q p x + M.groundEnergy * p x ^ 2
 simp only [q,E,M,molecule,kinetic,K,D,e,Fin.sum_univ_three]; ring
lemma base (h:M.IsState p) : -V O p≤T O p+542 ∧
 (∫x,p x^2/‖x 0-B‖)+(∫x,p x^2/‖x 1-B‖)≤84.6+(T O p+V O p)/23 ∧
 (∫x,p x^2/‖x 2-B‖)≤51.92+(T O p+V O p)/33 := by
 obtain ⟨s,c,_,n⟩:=h
 --> s : ContDiff ℝ (↑⊤) p;  c : HasCompactSupport p;  left✝ : M.Allowed p
 --> n : ∫ (x : Fin 3 → Space), p x ^ 2 = 1
 have v:=(Ve s c so (by simp)).2
 --> v : 0 ≤ V (fun x => 1) p + ∑ j, ((14 * ∫ (x : X), 1 * p x ^ 2 / ‖x j - A‖) + 5 * ∫ (x : X), 1 * p x ^ 2 / ‖x j - B‖)
 have t:=Te s c so
 --> t : T (fun x => 1) p = (∑ j, ∫ (x : X), 1 * K p j x) / 2
 simp only [one_mul,Fin.sum_univ_three] at v t
 --> v : 0 ≤ V (fun x => 1) p + (((14 * ∫ (x : X), p x ^ 2 / ‖x 0 - A‖) + 5 * ∫ (x : X), p x ^ 2 / ‖x 0 - B‖) + ((14 * ∫ (x : X), p x ^ 2 / ‖x 1 - A‖) + 5 * ∫ (x : X), p x ^ 2 / ‖x 1 - B‖) + ((14 * ∫ (x : X), p x ^ 2 / ‖x 2 - A‖) + 5 * ∫ (x : X), p x ^ 2 / ‖x 2 - B‖))
 --> t : T (fun x => 1) p = (((∫ (x : X), K p 0 x) + ∫ (x : X), K p 1 x) + ∫ (x : X), K p 2 x) / 2
 have w j:∃l:ℝ,l^2=(∫x,K p j x)+0.001 ∧ ∀C,∫x,p x^2/‖x j-C‖≤l:=by
  have:0≤∫x,K p j x:=integral_nonneg fun x=>by unfold K; /-> x : X  ⊢ 0 x ≤ ∑ k, D p j k x ^ 2 -/ positivity
  have z:0<(∫x,K p j x)+0.001:=by linarith
  refine ⟨_,Real.sq_sqrt z.le,fun C=>?_⟩
  --> C : Space  ⊢ ∫ (x : X), p x ^ 2 / ‖x j - C‖ ≤ √((∫ (x : X), K p j x) + 1e-3)
  have:=(W0 s c (yc j C) so (by simp) (by simp [D]) _ (Real.sqrt_pos.2 z)).2
  --> this : ∫ (x : X), 1 * p x ^ 2 / ‖x j - C‖ ≤ ((∫ (x : X), 1 * K p j x) + √((∫ (x : X), K p j x) + 1e-3) ^ 2 * ∫ (x : X), 1 * p x ^ 2) / (2 * √((∫ (x : X), K p j x) + 1e-3))
  simp only [one_mul,n] at this
  --> this : ∫ (x : X), p x ^ 2 / ‖x j - C‖ ≤ ((∫ (x : X), K p j x) + √((∫ (x : X), K p j x) + 1e-3) ^ 2 * 1) / …
  refine this.trans ((div_le_iff₀ (by positivity)).2 ?_)
  --> ⊢ (∫ (x : X), K p j x) + √((∫ (x : X), K p j x) + 1e-3) ^ 2 * 1 ≤ √((∫ (x : X), K p j x) + 1e-3) * (2 * √((∫ (x : X), K p j x) + 1e-3))
  linarith [Real.sq_sqrt z.le]
 choose l a b using w
 --> l : Fin 3 → ℝ;  a : ∀ (j : Fin 3), l j ^ 2 = (∫ (x : X), K p j x) + 1e-3
 --> b : ∀ (j : Fin 3) (C : Space), ∫ (x : X), p x ^ 2 / ‖x j - C‖ ≤ l j
 have:=a 0;have:=a 1;have:=a 2
 --> this✝¹ : l 0 ^ 2 = (∫ (x : X), K p 0 x) + 1e-3;  this✝ : l 1 ^ 2 = (∫ (x : X), K p 1 x) + 1e-3
 --> this : l 2 ^ 2 = (∫ (x : X), K p 2 x) + 1e-3
 have:=b 0 A;have:=b 1 A;have:=b 2 A;have:=b 0 B;have:=b 1 B;have:=b 2 B
 --> this✝⁴ : ∫ (x : X), p x ^ 2 / ‖x 0 - A‖ ≤ l 0;  this✝³ : ∫ (x : X), p x ^ 2 / ‖x 1 - A‖ ≤ l 1
 --> this✝² : ∫ (x : X), p x ^ 2 / ‖x 2 - A‖ ≤ l 2;  this✝¹ : ∫ (x : X), p x ^ 2 / ‖x 0 - B‖ ≤ l 0
 --> this✝ : ∫ (x : X), p x ^ 2 / ‖x 1 - B‖ ≤ l 1;  this : ∫ (x : X), p x ^ 2 / ‖x 2 - B‖ ≤ l 2
 have z j r:=sq_nonneg (l j-r)
 --> z : ∀ (j : Fin 3) (r : ℝ), 0 ≤ (l j - r) ^ 2
 exact ⟨by linarith [z 0 19,z 1 19,z 2 19],by linarith [z 0 42,z 1 42,z 2 19],by linarith [z 0 19,z 1 19,z 2 52]⟩
lemma pos (s:Sm p) (c:HasCompactSupport p) (P:Pauli 2 p) : 0≤∫x,q p x := by
 rcases (integral_nonneg (μ:=volume) (f:=fun x=>p x^2) fun x=>sq_nonneg (p x)).eq_or_lt with z|z
 --> z : 0 = ∫ (x : X), p x ^ 2
 · have:=(integral_eq_zero_iff_of_nonneg (fun x=>sq_nonneg (p x)) (ig c (by fun_prop))).1 z.symm
   --> this : (fun x => p x ^ 2) =ᵐ[volume] 0
   apply integral_nonneg_of_ae
   --> ⊢ 0 ≤ᵐ[volume] q p
   filter_upwards [this] with x h
   --> x : X;  h : p x ^ 2 = 0 x  ⊢ 0 x ≤ q p x
   simp only [q,h,Pi.zero_apply,mul_zero,sub_zero,K]; /-> ⊢ 0 ≤ (∑ j, ∑ k, D p j k x ^ 2) / 2 + 0 -/ positivity
 --> z : 0 < ∫ (x : X), p x ^ 2
 obtain ⟨r,r0,hr⟩:∃r:ℝ,0<r ∧ r^2*∫x,p x^2=1:=⟨(√(∫x,p x^2))⁻¹,by positivity,by rw [inv_pow,Real.sq_sqrt z.le,inv_mul_cancel₀ z.ne']⟩
 have h:M.IsState fun x=>r*p x:=⟨by fun_prop,c.mul_left,fun i j a b x=>by simp [P i j a b x],by simpa [mul_pow,integral_const_mul] using hr⟩
 have l:M.groundEnergy≤M.energy fun x=>r*p x:=csInf_le ⟨M.groundEnergy-E-542,by
  --> ⊢ M.groundEnergy - E - 542 ∈ lowerBounds (M.energy '' {ψ | M.IsState ψ})
  rintro _ ⟨f,h,rfl⟩
  --> f : (Fin 3 → Space) → ℝ;  h : f ∈ {ψ | M.IsState ψ}  ⊢ M.groundEnergy - E - 542 ≤ M.energy f
  rw [en h,(q1 h.1 h.2.1).2,h.2.2.2]; linarith [(base h).1]⟩ ⟨_,h,rfl⟩
 have d j k x:D (fun x=>r*p x) j k x=r*D p j k x:=by rw [Dm contDiff_const s]; /-> ⊢ D (fun x => r) j k x * p x + r * D p j k x = r * D p j k x -/ simp [D]
 have k x:q (fun x=>r*p x) x=r^2*q p x:=by simp only [q,K,d,Fin.sum_univ_three]; ring
 simp only [en h,k,integral_const_mul] at l
 --> l : M.groundEnergy ≤ (r ^ 2 * ∫ (a : X), q p a) + M.groundEnergy
 exact nonneg_of_mul_nonneg_right (by linarith) (pow_pos r0 2)
def Rp (p:X→ℝ) (x:X):=∑i,∑j∈Finset.Iio i,1*p x^2/‖x i-x j‖
lemma scale (h:M.IsState p) (t:ℝ) (z:0<t) : E≤t^2*T O p+t*∫x,Rp p x := by
 obtain ⟨s,c,P,n⟩:=h
 --> s : ContDiff ℝ (↑⊤) p;  c : HasCompactSupport p;  P : M.Allowed p
 --> n : ∫ (x : Fin 3 → Space), p x ^ 2 = 1
 have s':Sm fun x=>p (t•x):=by fun_prop
 have c':=c.comp_smul z.ne'
 --> c' : HasCompactSupport fun x => p (t • x)
 have l:=pos s' c' fun i j a b x=>P i j a b (t•x)
 --> l : 0 ≤ ∫ (x : X), q (fun x => p (t • x)) x
 have d j k x:D (fun x=>p (t•x)) j k x=t*D p j k (t•x):=by simp [D,fderiv_comp_smul]
 obtain ⟨r,r0,R⟩:∃r:ℝ,0<r ∧ ∀f:X→ℝ,∫x,f (t•x)=r*∫x,f x:=
  ⟨|(t^Module.finrank ℝ X)⁻¹|,by positivity,fun f=>Measure.integral_comp_smul volume f t⟩
 have a:T O (fun x=>p (t•x))=t^2*(r*T O p):=by
  unfold T; rw [←R,←integral_const_mul]; congr 1; ext x
  --> x : X
  --> ⊢ (fun x => 1) x * ((∑ j, K (fun x => p (t • x)) j x) / 2) = t ^ 2 * ((fun x => 1) (t • x) * ((∑ j, K p j (t • x)) / 2))
  simp only [K,d,Fin.sum_univ_three]; ring
 have I:Integrable (Rp p):=integrable_finset_sum _ fun i _=>integrable_finset_sum _ fun j h=>Ic (j:=i) s c ⟨by fun_prop,by intros; simp [(Finset.mem_Iio.1 h).ne]; abel⟩ so (by simp)
 have b:V O (fun x=>p (t•x))≤t*(r*∫x,Rp p x):=by
  rw [←R,←integral_const_mul]
  --> ⊢ (V (fun x => 1) fun x => p (t • x)) ≤ ∫ (a : X), t * Rp p (t • a)
  refine integral_mono (Ve s' c' so (by simp)).1 ((I.comp_smul z.ne').const_mul t) fun x=>?_
  --> x : X  ⊢ (fun x => 1) x * (coulomb nuclei x * (fun x => p (t • x)) x ^ 2) ≤ t * Rp p (t • x)
  simp only [Rp,one_mul,coulomb]
  --> ⊢ (∑ i, (∑ j < i, 1 / ‖x i - x j‖ - (List.map (fun n => n.1 / ‖x i - n.2‖) nuclei).sum)) * p (t • x) ^ 2 ≤ t * ∑ x_1, ∑ x_2 < x_1, p (t • x) ^ 2 / ‖(t • x) x_1 - (t • x) x_2‖
  rw [Finset.sum_mul,Finset.mul_sum]
  --> ⊢ ∑ i, … * p (t • x) ^ 2 ≤ ∑ i, t * ∑ x_1 < i, p (t • x) ^ 2 / ‖(t • x) i - (t • x) x_1‖
  refine Finset.sum_le_sum fun i _=>?_
  --> i : Fin 3;  x✝ : i ∈ Finset.univ
  --> ⊢ (∑ j < i, 1 / ‖x i - x j‖ - (List.map (fun n => n.1 / ‖x i - n.2‖) nuclei).sum) * p (t • x) ^ 2 ≤ t * ∑ x_1 < i, p (t • x) ^ 2 / ‖(t • x) i - (t • x) x_1‖
  rw [sub_mul]
  --> ⊢ (∑ j < i, 1 / ‖x i - x j‖) * p (t • x) ^ 2 - … * p (t • x) ^ 2 ≤ …
  refine (sub_le_self _ (by simp only [nuclei,List.map,List.sum_cons,List.sum_nil]; positivity)).trans ?_
  --> ⊢ (∑ j < i, 1 / ‖x i - x j‖) * p (t • x) ^ 2 ≤ t * ∑ x_1 < i, p (t • x) ^ 2 / ‖(t • x) i - (t • x) x_1‖
  rw [Finset.sum_mul,Finset.mul_sum]
  --> ⊢ ∑ i_1 < i, 1 / ‖x i - x i_1‖ * p (t • x) ^ 2 ≤ ∑ i_1 < i, t * (p (t • x) ^ 2 / ‖(t • x) i - (t • x) i_1‖)
  refine Finset.sum_le_sum fun j _=>le_of_eq ?_
  --> j : Fin 3;  x✝ : j ∈ Finset.Iio i
  --> ⊢ 1 / ‖x i - x j‖ * p (t • x) ^ 2 = t * (p (t • x) ^ 2 / ‖(t • x) i - (t • x) j‖)
  simp only [Pi.smul_apply,←smul_sub,norm_smul,Real.norm_of_nonneg z.le]; /-> ⊢ 1 / ‖x i - x j‖ * p (t • x) ^ 2 = t * (p (t • x) ^ 2 / (t * ‖x i - x j‖)) -/ field_simp
 rw [(q1 s' c').2,a,R (fun x=>p x^2),n] at l
 --> l : 0 ≤ (t ^ 2 * (r * T (fun x => 1) p) + V (fun x => 1) fun x => p (t • x)) - E * (r * 1)
 exact le_of_mul_le_mul_left (by linarith) r0
lemma E0 (h:M.IsState p) : E≤0 := by
 have:Continuous fun t:ℝ=>t^2*T O p+t*∫x,Rp p x:=by fun_prop
 exact ge_of_tendsto ((this.tendsto' 0 0 (by simp)).mono_left (nhdsWithin_le_nhds (s:=Set.Ioi 0))) (eventually_nhdsWithin_of_forall (scale h))
lemma low (h:M.IsState p) (z:0<a) (i) : -1083*(∫x,p x^2/‖x i-B‖)≤∫x,u a (x i-B)*q p x := by
 have e0:=E0 h
 --> e0 : E ≤ 0
 obtain ⟨s,c,P,n⟩:=h
 --> s : ContDiff ℝ (↑⊤) p;  c : HasCompactSupport p;  P : M.Allowed p
 --> n : ∫ (x : Fin 3 → Space), p x ^ 2 = 1
 have U:=us z (yc i B).1
 --> U : ContDiff ℝ ↑⊤ fun x => u a (x i - B)
 have u0 (x:X):=up z (x i-B)
 --> u0 : ∀ (x : X), 0 < u a (x i - B)
 have ae:∀ᵐx:X,u a (x i-B)≤1/‖x i-B‖:=by
  filter_upwards [Measure.ae_eval_ne (fun _:Fin 3=>(volume:Measure Space)) i B] with x h
  --> x : X;  h : x i ≠ B
  exact (le_div_iff₀ (norm_pos_iff.2 (sub_ne_zero.2 h))).2 (ul z _).1
 have m1:∫x,u a (x i-B)*p x^2≤∫x,1*p x^2/‖x i-B‖:=
  integral_mono_ae (ig c (U.mul (s.pow 2)).continuous) (Ic s c (yc i B) so (by simp)) (ae.mono fun x h=>by dsimp only; /-> x : X;  h : u a (x i - B) ≤ 1 / ‖x i - B‖  ⊢ u a (x i - B) * p x ^ 2 ≤ 1 * p x ^ 2 / ‖x i - B‖ -/ linear_combination p x^2*h)
 have m2:∫x,u a (x i-B)^2*p x^2≤∫x,u a (x i-B)*p x^2/‖x i-B‖:=
  integral_mono_ae (ig c ((U.pow 2).mul (s.pow 2)).continuous) (Ic s c (yc i B) U u0) (ae.mono fun x h=>by have:=u0 x; dsimp only; /-> x : X;  h : u a (x i - B) ≤ 1 / ‖x i - B‖;  this : 0 < u a (x i - B)  ⊢ u a (x i - B) ^ 2 * p x ^ 2 ≤ u a (x i - B) * p x ^ 2 / ‖x i - B‖ -/ linear_combination (u a (x i-B)*p x^2)*h)
 have w j:14*(∫x,u a (x i-B)*p x^2/‖x j-A‖)+5*(∫x,u a (x i-B)*p x^2/‖x j-B‖)≤(∫x,u a (x i-B)*K p j x)/2+(if j=i then 722 else 361/2)*∫x,u a (x i-B)*p x^2:=by
  split_ifs with h
  --> h : j = i  ⊢ … ≤ … + 722 * ∫ (x : X), u a (x i - B) * p x ^ 2
  · subst j
    --> ⊢ (14 * ∫ (x : X), u a (x i - B) * p x ^ 2 / ‖x i - A‖) + 5 * ∫ (x : X), u a (x i - B) * p x ^ 2 / ‖x i - B‖ ≤ (∫ (x : X), u a (x i - B) * K p i x) / 2 + …
    have w C:=(W s c (yc i C) U (fun x=>(u0 x).le) (U.pow 2).continuous (fun x v h=>by
     --> C : Space;  x : X;  v : Space;  h : ‖v‖ ≤ 1
     --> ⊢ -u a (x i - B) ^ 2 ≤ ∑ k, D (fun x => u a (x i - B)) i k x * v.ofLp k
     have k:inner ℝ v (x i-B)≤‖x i-B‖:=(real_inner_le_norm _ _).trans (mul_le_of_le_one_left (norm_nonneg _) h)
     simp only [Du z (yc i B),Fin.sum_univ_three]
     --> ⊢ -u a (x i - B) ^ 2 ≤ -((x i - B).ofLp 0 * u a (x i - B) ^ 3) * v.ofLp 0 + -((x i - B).ofLp 1 * u a (x i - B) ^ 3) * v.ofLp 1 + -((x i - B).ofLp 2 * u a (x i - B) ^ 3) * v.ofLp 2
     generalize x i-B=y at *
     --> y : Space;  k : inner ℝ v y ≤ ‖y‖
     --> ⊢ -u a y ^ 2 ≤ -(y.ofLp 0 * u a y ^ 3) * v.ofLp 0 + -(y.ofLp 1 * u a y ^ 3) * v.ofLp 1 + -(y.ofLp 2 * u a y ^ 3) * v.ofLp 2
     simp [PiLp.inner_apply,Fin.sum_univ_three] at k
     --> k : y.ofLp 0 * v.ofLp 0 + y.ofLp 1 * v.ofLp 1 + y.ofLp 2 * v.ofLp 2 ≤ ‖y‖
     have:=up z y
     --> this : 0 < u a y
     linear_combination u a y^3*k+u a y^2*(ul z y).1) 38 (by simp)).2
    --> w : ∀ (C : Space), ∫ (x : X), u a (x i - B) * p x ^ 2 / ‖x i - C‖ ≤ (((∫ (x : X), u a (x i - B) * K p i x) + 38 ^ 2 * ∫ (x : X), u a (x i - B) * p x ^ 2) + 38 * ∫ (x : X), u a (x i - B) ^ 2 * p x ^ 2) / (2 * 38)
    linarith [w A,w B]
  --> h : ¬j = i  ⊢ … ≤ … + 361 / 2 * ∫ (x : X), u a (x i - B) * p x ^ 2
  · have w C:=(W0 s c (yc j C) U (fun x=>(u0 x).le) (fun k x=>(ld U j k x).unique (by simpa [Ne.symm h] using hasDerivAt_const (0:ℝ) (u a (x i-B)))) 19 (by simp)).2
    --> w : ∀ (C : Space), ∫ (x : X), u a (x i - B) * p x ^ 2 / ‖x j - C‖ ≤ ((∫ (x : X), u a (x i - B) * K p j x) + 19 ^ 2 * ∫ (x : X), u a (x i - B) * p x ^ 2) / (2 * 19)
    linarith [w A,w B]
 have v:=(Ve s c U u0).2
 --> v : 0 ≤ V (fun x => u a (x i - B)) p + ∑ j, ((14 * ∫ (x : X), u a (x i - B) * p x ^ 2 / ‖x j - A‖) + 5 * ∫ (x : X), u a (x i - B) * p x ^ 2 / ‖x j - B‖)
 have k:∑j,(if j=i then (722:ℝ) else 361/2)=1083:=by fin_cases i <;> simp [Fin.sum_univ_three] <;> norm_num
 have m:0≤∫x,u a (x i-B)*p x^2:=integral_nonneg fun x=>by have:=u0 x; /-> x : X;  this : 0 < u a (x i - B)  ⊢ 0 x ≤ u a (x i - B) * p x ^ 2 -/ positivity
 rw [(qe s c U u0).2,Te s c U]
 --> ⊢ … ≤ (∑ j, ∫ (x : X), u a (x i - B) * K p j x) / 2 + V (fun x => u a (x i - B)) p - E * ∫ (x : X), u a (x i - B) * p x ^ 2
 simp only [Fin.sum_univ_three,one_mul] at v k m1 ⊢
 --> v : 0 ≤ V (fun x => u a (x i - B)) p + (((14 * ∫ (x : X), u a (x i - B) * p x ^ 2 / ‖x 0 - A‖) + 5 * ∫ (x : X), u a (x i - B) * p x ^ 2 / ‖x 0 - B‖) + ((14 * ∫ (x : X), u a (x i - B) * p x ^ 2 / ‖x 1 - A‖) + 5 * ∫ (x : X), u a (x i - B) * p x ^ 2 / ‖x 1 - B‖) + ((14 * ∫ (x : X), u a (x i - B) * p x ^ 2 / ‖x 2 - A‖) + 5 * ∫ (x : X), u a (x i - B) * p x ^ 2 / ‖x 2 - B‖))
 --> k : (((if 0 = i then 722 else 361 / 2) + if 1 = i then 722 else 361 / 2) + if 2 = i then 722 else 361 / 2) = 1083
 --> m1 : ∫ (x : X), u a (x i - B) * p x ^ 2 ≤ ∫ (x : X), p x ^ 2 / ‖x i - B‖
 --> ⊢ … ≤ (((∫ (x : X), u a (x i - B) * K p 0 x) + ∫ (x : X), u a (x i - B) * K p 1 x) + ∫ (x : X), u a (x i - B) * K p 2 x) / 2 + V (fun x => u a (x i - B)) p - …
 linear_combination v+w 0+w 1+w 2+1083*m1+mul_nonpos_of_nonpos_of_nonneg e0 m+(∫x,u a (x i-B)*p x^2)*k
def b (a:ℝ) (p:X→ℝ) (i:Fin 3) (x:X):=u a (x i-B)*q p x-(∑k,(x i-B) k*u a (x i-B)^3*D p i k x)*p x/2
lemma sp (y) : spike a ‖y‖=3*a^2/4/Real.pi*u a y^5 := by unfold spike u; ring
lemma si (h:M.IsState p) (z:0<a) (i) : Integrable fun x=>spike a ‖x i-B‖*p x^2 := by
 simp only [sp]
 --> ⊢ Integrable (fun x => 3 * a ^ 2 / 4 / Real.pi * u a (x i - B) ^ 5 * p x ^ 2) volume
 exact ig h.2.1 ((contDiff_const.mul ((us z (yc i B).1).pow 5)).mul (h.1.pow 2)).continuous
lemma bl (h:M.IsState p) (z:0<a) (i) : Integrable (b a p i) ∧ Real.pi*(∫x,spike a ‖x i-B‖*p x^2)+(∫x,u a (x i-B)*q p x)≤∫x,b a p i x := by
 have J:=(si h z i).const_mul Real.pi
 --> J : Integrable (fun x => Real.pi * (spike a ‖x i - B‖ * p x ^ 2)) volume
 obtain ⟨s,c,P,n⟩:=h
 --> s : ContDiff ℝ (↑⊤) p;  c : HasCompactSupport p;  P : M.Allowed p
 --> n : ∫ (x : Fin 3 → Space), p x ^ 2 = 1
 have y:=yc i B
 --> y : Y i fun x => x i - B
 have U:=us z y.1
 --> U : ContDiff ℝ ↑⊤ fun x => u a (x i - B)
 have I:=(qe s c U fun x=>up z _).1
 --> I : Integrable (fun x => u a (x i - B) * q p x) volume
 have L:Integrable (b a p i):=I.sub (ig (f:=fun x=>(∑k,(x i-B) k*u a (x i-B)^3*D p i k x)*p x/2) c (((continuous_finset_sum _ fun k _=>((ys y k).mul (U.pow 3)).continuous.mul (cD s i k)).mul s.continuous).div_const 2))
 refine ⟨L,?_⟩
 --> ⊢ (Real.pi * ∫ (x : X), spike a ‖x i - B‖ * p x ^ 2) + ∫ (x : X), u a (x i - B) * q p x ≤ ∫ (x : X), b a p i x
 rw [←integral_const_mul,←integral_add J I]
 --> ⊢ ∫ (a_1 : X), Real.pi * (spike a ‖a_1 i - B‖ * p a_1 ^ 2) + u a (a_1 i - B) * q p a_1 ≤ ∫ (x : X), b a p i x
 have U3:=(U.pow 3).div_const 4
 --> U3 : ContDiff ℝ ↑⊤ fun x => u a (x i - B) ^ 3 / 4
 refine ibp s c i _ (fun k=>(ys y k).mul U3) (J.add I) L fun x=>?_
 --> x : X
 --> ⊢ Real.pi * (spike a ‖x i - B‖ * p x ^ 2) + u a (x i - B) * q p x + ∑ k, (D (fun x => (x i - B).ofLp k * (u a (x i - B) ^ 3 / 4)) i k x * p x ^ 2 + 2 * ((x i - B).ofLp k * (u a (x i - B) ^ 3 / 4)) * p x * D p i k x) * -1 ≤ b a p i x
 have d k:=(ld U3 i k x).unique (((ld U i k x).pow 3).div_const 4)
 --> d : ∀ (k : Fin 3), D (fun x => u a (x i - B) ^ 3 / 4) i k x = ↑3 * u a ((x + 0 • e i k) i - B) ^ (3 - 1) * D (fun x => u a (x i - B)) i k x / 4
 simp only [Dm (ys y _) U3,d,Dy y,Du z y,b,sp,Fin.sum_univ_three,zero_smul,add_zero]
 generalize x i-B=v
 --> v : Space  ⊢ (long)
 have k:=ue z v
 --> k : u a v ^ 2 * (‖v‖ ^ 2 + a ^ 2) = 1  ⊢ (long)
 rw [ns] at k
 --> k : u a v ^ 2 * (v.ofLp 0 ^ 2 + v.ofLp 1 ^ 2 + v.ofLp 2 ^ 2 + a ^ 2) = 1  ⊢ (long)
 apply le_of_eq
 linear_combination (3/4*u a v^3*p x^2)*k+(3/4*a^2*u a v^5*p x^2)*mul_inv_cancel₀ Real.pi_ne_zero
lemma EL (z:0<a) (S:Finset (Fin 3)) (hS:S={0,1}∨S={2}) : ∃ε>0,∀p,M.IsState p→(∫x,q p x)≤ε→∑i∈S,∫x,b a p i x≤2 := by
 obtain ⟨t,t0,ht⟩:=exists_pos_mul_lt one_pos (6*(1/a)+3*(1/a)^4)
 --> t : ℝ;  t0 : 0 < t;  ht : (6 * (1 / a) + 3 * (1 / a) ^ 4) * t < 1
 have t1:0≤t*(1/a):=by positivity
 have t2:0≤t*(1/a)^4:=by positivity
 have ua y:u a y≤1/a:=(le_div_iff₀ z).2 (ul z y).2
 refine ⟨t,t0,fun p h l=>?_⟩
 --> p : (Fin 3 → Space) → ℝ;  h : M.IsState p;  l : ∫ (x : X), q p x ≤ t
 have ⟨s,c,P,n⟩:=h
 --> s : ContDiff ℝ (↑⊤) p;  c : HasCompactSupport p;  P : M.Allowed p
 --> n : ∫ (x : Fin 3 → Space), p x ^ 2 = 1
 let g (x:X):=1-t*∑i∈S,u a (x i-B)
 have g1 x:1/2≤g x:=by
  have k i:=mul_le_mul_of_nonneg_left (ua (x i-B)) t0.le
  --> k : ∀ (i : Fin 3), t * u a (x i - B) ≤ t * (1 / a)
  rcases hS with rfl|rfl
  · simp only [g,Finset.sum_pair (show (0:Fin 3)≠1 by decide)]; /-> ⊢ 1 / 2 ≤ 1 - t * (u a (x 0 - B) + u a (x 1 - B)) -/ linarith [k 0,k 1]
  · simp only [g,Finset.sum_singleton]; /-> ⊢ 1 / 2 ≤ 1 - t * u a (x 2 - B) -/ linarith [k 2]
 have g0 x:0<g x:=by linarith [g1 x]
 have U i:=us z (yc i B).1
 --> U : ∀ (i : Fin 3), ContDiff ℝ ↑⊤ fun x => u a (x i - B)
 have sg:Sm g:=contDiff_const.sub (contDiff_const.mul (ContDiff.sum fun i _=>U i))
 have sw:=sg.sqrt fun x=>(g0 x).ne'
 --> sw : ContDiff ℝ ↑⊤ fun y => √(g y)
 have Q:=pos (sw.mul s) c.mul_left (fun i j h k x=>by
  --> i j : Fin 3;  h : i ≠ j;  k : ↑i < 2 ↔ ↑j < 2;  x : Fin 3 → Space
  --> ⊢ √(g (x ∘ ⇑(Equiv.swap i j))) * p (x ∘ ⇑(Equiv.swap i j)) = -(√(g x) * p x)
  have:g (x∘Equiv.swap i j)=g x:=by
   rcases hS with rfl|rfl <;> fin_cases i <;> fin_cases j <;> simp at k <;> simp [g,Equiv.swap_apply_def] <;> exact Or.inl (add_comm _ _)
  simp only [this,P i j h k x,mul_neg])
 --> Q : 0 ≤ ∫ (x : X), q (fun x => √(g x) * p x) x
 have du i j k x:D (fun x=>u a (x i-B)) j k x=if i=j then -((x j-B) k*u a (x j-B)^3) else 0:=by
  split_ifs with h
  --> h : i = j  ⊢ D (fun x => u a (x i - B)) j k x = -((x j - B).ofLp k * u a (x j - B) ^ 3)
  · subst h; /-> h : M.IsState p  ⊢ D (fun x => u a (x i - B)) i k x = -((x i - B).ofLp k * u a (x i - B) ^ 3) -/ exact Du z (yc _ B) k x
  --> h : ¬i = j  ⊢ D (fun x => u a (x i - B)) j k x = 0
  · exact (ld (U i) j k x).unique (by simpa [h] using hasDerivAt_const (0:ℝ) (u a (x i-B)))
 have dg j k x:=(ld sg j k x).unique (((HasDerivAt.fun_sum (u:=S) fun i _=>ld (U i) j k x).const_mul t).const_sub 1)
 --> dg : ∀ (j k : Fin 3) (x : X), D g j k x = -(t * ∑ i ∈ S, D (fun x => u a (x i - B)) j k x)
 have dw j k x:=(ld sw j k x).unique ((ld sg j k x).sqrt (g0 _).ne')
 --> dw : ∀ (j k : Fin 3) (x : X), D (fun y => √(g y)) j k x = D g j k x / (2 * √(g (x + 0 • e j k)))
 have k j x:K (fun x=>√(g x)*p x) j x≤g x*K p j x+(if j∈S then t*(∑k,(x j-B) k*u a (x j-B)^3*D p j k x)*p x else 0)+t/3*p x^2:=by
  simp only [K,Dm sw s,dw,dg,du,Finset.sum_ite_eq',zero_smul,add_zero]
  --> ⊢ ∑ x_1, (-(t * if j ∈ S then -((x j - B).ofLp x_1 * u a (x j - B) ^ 3) else 0) / (2 * √(g x)) * p x + √(g x) * D p j x_1 x) ^ 2 ≤ (g x * ∑ k, D p j k x ^ 2 + if j ∈ S then (t * ∑ x_1, (x j - B).ofLp x_1 * u a (x j - B) ^ 3 * D p j x_1 x) * p x else 0) + t / 3 * p x ^ 2
  have w0:=Real.sqrt_pos.2 (g0 x)
  --> w0 : 0 < √(g x)
  have w2:=Real.sq_sqrt (g0 x).le
  --> w2 : √(g x) ^ 2 = g x
  have w1:=g1 x
  --> w1 : 1 / 2 ≤ g x
  generalize √(g x)=w at w0 w2 ⊢
  --> w : ℝ;  w0 : 0 < w;  w2 : w ^ 2 = g x  ⊢ ∑ x_1, (… / (2 * w) * p x + w * D p j x_1 x) ^ 2 ≤ …
  rw [←w2] at w1 ⊢
  --> w1 : 1 / 2 ≤ w ^ 2  ⊢ … ≤ (w ^ 2 * ∑ k, D p j k x ^ 2 + …) + t / 3 * p x ^ 2
  generalize x j-B=y
  --> y : Space
  --> ⊢ ∑ x_1, (-(t * if j ∈ S then -(y.ofLp x_1 * u a y ^ 3) else 0) / (2 * w) * p x + w * D p j x_1 x) ^ 2 ≤ (w ^ 2 * ∑ k, D p j k x ^ 2 + if j ∈ S then (t * ∑ x_1, y.ofLp x_1 * u a y ^ 3 * D p j x_1 x) * p x else 0) + t / 3 * p x ^ 2
  split_ifs
  --> h✝ : j ∈ S
  --> ⊢ ∑ x_1, (-(t * -(y.ofLp x_1 * u a y ^ 3)) / (2 * w) * p x + w * D p j x_1 x) ^ 2 ≤ w ^ 2 * ∑ k, D p j k x ^ 2 + … + t / 3 * p x ^ 2
  · have u0:=up z y
    --> u0 : 0 < u a y
    have r:t*((u a y*‖y‖)^2*u a y^4)/(4*w^2)≤1/3:=calc
     _≤t*(1^2*(1/a)^4)/1:=by gcongr; /-> ⊢ u a y * ‖y‖ ≤ 1 -/ exacts [(ul z y).1,ua y,by linarith]
     _≤_:=by linarith
    rw [mul_pow,ns] at r
    --> r : t * (u a y ^ 2 * (y.ofLp 0 ^ 2 + y.ofLp 1 ^ 2 + y.ofLp 2 ^ 2) * u a y ^ 4) / (4 * w ^ 2) ≤ 1 / 3
    simp only [Fin.sum_univ_three]
    --> ⊢ (-(t * -(y.ofLp 0 * u a y ^ 3)) / (2 * w) * p x + w * D p j 0 x) ^ 2 + (-(t * -(y.ofLp 1 * u a y ^ 3)) / (2 * w) * p x + w * D p j 1 x) ^ 2 + (-(t * -(y.ofLp 2 * u a y ^ 3)) / (2 * w) * p x + w * D p j 2 x) ^ 2 ≤ w ^ 2 * (D p j 0 x ^ 2 + D p j 1 x ^ 2 + D p j 2 x ^ 2) + t * (y.ofLp 0 * u a y ^ 3 * D p j 0 x + y.ofLp 1 * u a y ^ 3 * D p j 1 x + y.ofLp 2 * u a y ^ 3 * D p j 2 x) * p x + t / 3 * p x ^ 2
    linear_combination (t*p x^2)*r+(t*p x*u a y^3*(y 0*D p j 0 x+y 1*D p j 1 x+y 2*D p j 2 x))*mul_inv_cancel₀ w0.ne'
  --> h✝ : j ∉ S
  --> ⊢ ∑ x_1, (-(t * 0) / (2 * w) * p x + w * D p j x_1 x) ^ 2 ≤ w ^ 2 * ∑ k, D p j k x ^ 2 + 0 + t / 3 * p x ^ 2
  · simp only [Fin.sum_univ_three]
    --> ⊢ (-(t * 0) / (2 * w) * p x + w * D p j 0 x) ^ 2 + (-(t * 0) / (2 * w) * p x + w * D p j 1 x) ^ 2 + (-(t * 0) / (2 * w) * p x + w * D p j 2 x) ^ 2 ≤ w ^ 2 * (D p j 0 x ^ 2 + D p j 1 x ^ 2 + D p j 2 x ^ 2) + 0 + t / 3 * p x ^ 2
    linear_combination (t/3)*sq_nonneg (p x)
 have I:=(integrable_finset_sum S fun i _=>(bl h z i).1).const_mul t
 --> I : Integrable (fun x => t * ∑ i ∈ S, b a p i x) volume
 have J:Integrable fun x=>t*p x^2:=ig c (by fun_prop)
 have L:=(q1 (sw.mul s) c.mul_left).1
 --> L : Integrable (q fun x => √(g x) * p x) volume
 have m:=integral_mono (L.fun_add I) ((q1 s c).1.fun_add J) (fun x=>by
  --> x : X  ⊢ q (fun x => √(g x) * p x) x + t * ∑ i ∈ S, b a p i x ≤ q p x + t * p x ^ 2
  have r:=add_le_add (add_le_add (k 0 x) (k 1 x)) (k 2 x)
  have:0≤t*p x^2:=by positivity
  rw [q,mul_pow,Real.sq_sqrt (g0 x).le]
  --> ⊢ (∑ j, K (fun x => √(g x) * p x) j x) / 2 + coulomb nuclei x * (g x * p x ^ 2) - E * (g x * p x ^ 2) + t * ∑ i ∈ S, b a p i x ≤ q p x + t * p x ^ 2
  generalize (fun x=>√(g x)*p x)=F at r ⊢
  --> F : X → ℝ
  --> r : K F 0 x + K F 1 x + K F 2 x ≤ (g x * K p 0 x + if 0 ∈ S then (t * ∑ k, (x 0 - B).ofLp k * u a (x 0 - B) ^ 3 * D p 0 k x) * p x else 0) + t / 3 * p x ^ 2 + ((g x * K p 1 x + if 1 ∈ S then (t * ∑ k, (x 1 - B).ofLp k * u a (x 1 - B) ^ 3 * D p 1 k x) * p x else 0) + t / 3 * p x ^ 2) + ((g x * K p 2 x + if 2 ∈ S then (t * ∑ k, (x 2 - B).ofLp k * u a (x 2 - B) ^ 3 * D p 2 k x) * p x else 0) + t / 3 * p x ^ 2)
  --> ⊢ (∑ j, K F j x) / 2 + coulomb nuclei x * (g x * p x ^ 2) - E * (g x * p x ^ 2) + t * ∑ i ∈ S, b a p i x ≤ q p x + t * p x ^ 2
  rcases hS with rfl|rfl <;> simp [-K,g,q,b,Fin.sum_univ_three] at r ⊢ <;> linarith only [r,this])
 --> m : ∫ (x : X), q (fun x => √(g x) * p x) x + t * ∑ i ∈ S, b a p i x ≤ ∫ (x : X), q p x + t * p x ^ 2
 rw [integral_add L I,integral_add (q1 s c).1 J,integral_const_mul,integral_const_mul,n,integral_finset_sum S fun i _=>(bl h z i).1] at m
 --> m : (∫ (a : X), q (fun x => √(g x) * p x) a) + t * ∑ i ∈ S, ∫ (a_1 : X), b a p i a_1 ≤ (∫ (a : X), q p a) + t * 1
 exact le_of_mul_le_mul_left (by linarith) t0
lemma fin (z:0<a) : ∃ε>0,∀p,M.IsState p→M.energy p≤M.groundEnergy+ε→mean (spinSum 2 fun y=>spike a ‖y-B‖) p∈Set.Icc (-17901) 29167 := by
 obtain ⟨e,e0,H⟩:=EL z _ (.inl rfl)
 --> e : ℝ;  e0 : e > 0
 --> H : ∀ (p : (Fin 3 → Space) → ℝ), M.IsState p → ∫ (x : X), q p x ≤ e → ∑ i ∈ {0, 1}, ∫ (x : X), b a p i x ≤ 2
 obtain ⟨d,d0,G⟩:=EL z _ (.inr rfl)
 --> d : ℝ;  d0 : d > 0
 --> G : ∀ (p : (Fin 3 → Space) → ℝ), M.IsState p → ∫ (x : X), q p x ≤ d → ∑ i ∈ {2}, ∫ (x : X), b a p i x ≤ 2
 refine ⟨min (min e d) 0.001,by positivity,fun p h l=>?_⟩
 --> p : (Fin 3 → Space) → ℝ;  h : M.IsState p;  l : M.energy p ≤ M.groundEnergy + min (min e d) 1e-3
 rw [en h,add_comm,add_le_add_iff_left,le_min_iff,le_min_iff] at l
 --> l : (∫ (x : X), q p x ≤ e ∧ ∫ (x : X), q p x ≤ d) ∧ ∫ (x : X), q p x ≤ 1e-3
 have H:=H p h l.1.1
 --> H : ∑ i ∈ {0, 1}, ∫ (x : X), b a p i x ≤ 2
 have G:=G p h l.1.2
 --> G : ∑ i ∈ {2}, ∫ (x : X), b a p i x ≤ 2
 simp at H G
 --> H : (∫ (x : X), b a p 0 x) + ∫ (x : X), b a p 1 x ≤ 2;  G : ∫ (x : X), b a p 2 x ≤ 2
 have l:=l.2
 --> l : ∫ (x : X), q p x ≤ 1e-3
 rw [(q1 h.1 h.2.1).2,h.2.2.2] at l
 --> l : T (fun x => 1) p + V (fun x => 1) p - E * 1 ≤ 1e-3
 let m i:=∫x,spike a ‖x i-B‖*p x^2
 have I:=si h z
 --> I : ∀ (i : Fin 3), Integrable (fun x => spike a ‖x i - B‖ * p x ^ 2) volume
 have k:mean (spinSum 2 fun y=>spike a ‖y-B‖) p=m 0+m 1-m 2:=by
  simp only [m,mean]
  --> ⊢ ∫ (x : Fin 3 → Space), spinSum 2 (fun y => spike a ‖y - B‖) x * p x ^ 2 = ((∫ (x : Fin 3 → Space), spike a ‖x 0 - B‖ * p x ^ 2) + ∫ (x : Fin 3 → Space), spike a ‖x 1 - B‖ * p x ^ 2) - ∫ (x : Fin 3 → Space), spike a ‖x 2 - B‖ * p x ^ 2
  rw [←integral_add (I 0) (I 1),←integral_sub ((I 0).fun_add (I 1)) (I 2)]
  --> ⊢ … = ∫ (a_1 : X), spike a ‖a_1 0 - B‖ * p a_1 ^ 2 + spike a ‖a_1 1 - B‖ * p a_1 ^ 2 - spike a ‖a_1 2 - B‖ * p a_1 ^ 2
  congr 1; ext x; simp [spinSum,Fin.sum_univ_three]; /-> x : Fin 3 → Space  ⊢ (spike a ‖x 0 - B‖ + spike a ‖x 1 - B‖ + -spike a ‖x 2 - B‖) * p x ^ 2 = spike a ‖x 0 - B‖ * p x ^ 2 + spike a ‖x 1 - B‖ * p x ^ 2 - spike a ‖x 2 - B‖ * p x ^ 2 -/ ring
 have m0 i:0 ≤ m i:=integral_nonneg fun x=>by unfold spike; /-> i : Fin 3;  x : Fin 3 → Space  ⊢ 0 x ≤ 3 * a ^ 2 / (4 * Real.pi * √(‖x i - B‖ ^ 2 + a ^ 2) ^ 5) * p x ^ 2 -/ positivity
 have r i:3.1415*m i≤1083*(∫x,p x^2/‖x i-B‖)+∫x,b a p i x:=
  (mul_le_mul_of_nonneg_right Real.pi_gt_d4.le (m0 i)).trans (by dsimp only [m]; /-> i : Fin 3  ⊢ Real.pi * ∫ (x : Fin 3 → Space), spike a ‖x i - B‖ * p x ^ 2 ≤ (1083 * ∫ (x : Fin 3 → Space), p x ^ 2 / ‖x i - B‖) + ∫ (x : X), b a p i x -/ linarith [(bl h z i).2,low h z i])
 obtain ⟨_,_,_⟩:=base h
 --> left✝¹ : -V (fun x => 1) p ≤ T (fun x => 1) p + 542
 --> left✝ : (∫ (x : X), p x ^ 2 / ‖x 0 - B‖) + ∫ (x : X), p x ^ 2 / ‖x 1 - B‖ ≤ 84.6 + (T (fun x => 1) p + V (fun x => 1) p) / 23
 --> right✝ : ∫ (x : X), p x ^ 2 / ‖x 2 - B‖ ≤ 51.92 + (T (fun x => 1) p + V (fun x => 1) p) / 33
 rw [k]; /-> ⊢ m 0 + m 1 - m 2 ∈ Set.Icc (-17901) 29167 -/ constructor <;> linarith [r 0,r 1,r 2,m0 0,m0 1,m0 2,E0 h]
lemma gv (z:0<a) : M.groundValue (mean (spinSum 2 fun y=>spike a ‖y-B‖))∈Set.Icc (-17901) 29167 := by
 obtain ⟨e,e0,H⟩:=fin z
 --> e : ℝ;  e0 : e > 0
 --> H : ∀ (p : (Fin 3 → Space) → ℝ), M.IsState p → M.energy p ≤ M.groundEnergy + e → mean (spinSum 2 fun y => spike a ‖y - B‖) p ∈ Set.Icc (-17901) 29167
 generalize mean (N:=3) _=F at H ⊢
 --> F : ((Fin 3 → Space) → ℝ) → ℝ
 --> H : ∀ (p : (Fin 3 → Space) → ℝ), M.IsState p → M.energy p ≤ M.groundEnergy + e → F p ∈ Set.Icc (-17901) 29167
 --> ⊢ M.groundValue F ∈ Set.Icc (-17901) 29167
 by_cases ex:∃p,M.IsState p
 --> ex : ∃ p, M.IsState p
 · have k:∀r∈{r|∃ε>0,∀p,M.IsState p→M.energy p≤M.groundEnergy+ε→ r ≤ F p},r≤29167:=by
    rintro r ⟨d,d0,G⟩
    --> r d : ℝ;  d0 : d > 0
    --> G : ∀ (p : (Fin 3 → Space) → ℝ), M.IsState p → M.energy p ≤ M.groundEnergy + d → r ≤ F p
    obtain ⟨_,⟨p,h,rfl⟩,l⟩:=Real.lt_sInf_add_pos (Set.Nonempty.image M.energy (s:={p|M.IsState p}) ex) (lt_min e0 d0)
    --> p : (Fin 3 → Space) → ℝ;  h : p ∈ {p | M.IsState p}
    --> l : M.energy p < sInf (M.energy '' {p | M.IsState p}) + min e d
    change _<M.groundEnergy+_ at l
    --> l : M.energy p < M.groundEnergy + min e d
    exact (G p h (by linarith [min_le_right e d])).trans (H p h (by linarith [min_le_left e d])).2
   exact ⟨le_csSup ⟨_,k⟩ ⟨e,e0,fun p h l=>(H p h l).1⟩,Real.sSup_le k (by simp)⟩
 --> ex : ¬∃ p, M.IsState p
 · rw [Particles.groundValue,Real.sSup_of_not_bddAbove]
   --> ⊢ 0 ∈ Set.Icc (-17901) 29167
   · simp
   --> ⊢ ¬BddAbove {a | ∃ ε > 0, ∀ (ψ : (Fin 3 → Space) → ℝ), M.IsState ψ → M.energy ψ ≤ M.groundEnergy + ε → a ≤ F ψ}
   exact not_bddAbove_iff.2 fun r=>⟨r+1,⟨1,one_pos,fun p h=>(ex ⟨p,h⟩).elim⟩,by simp⟩
lemma res : -17901≤quantity ∧ quantity≤29167 := by
 have l:=eventually_nhdsWithin_of_forall (a:=(0:ℝ)) (s:=Set.Ioi 0) fun a h=>(gv h).1
 --> l : ∀ᶠ (x : ℝ) in 𝓝[>] 0, -17901 ≤ M.groundValue (mean (spinSum 2 fun y => spike x ‖y - B‖))
 have u:=eventually_nhdsWithin_of_forall (a:=(0:ℝ)) (s:=Set.Ioi 0) fun a h=>(gv h).2
 --> u : ∀ᶠ (x : ℝ) in 𝓝[>] 0, M.groundValue (mean (spinSum 2 fun y => spike x ‖y - B‖)) ≤ 29167
 exact ⟨le_liminf_of_le (isCoboundedUnder_ge_of_eventually_le _ u) l,liminf_le_of_frequently_le u.frequently ⟨_,l⟩⟩
end S
theorem main : Facts → Claim (-17901) ∧ ¬Claim (29167.01) :=
 fun _=>⟨S.res.1,fun h=>by unfold Claim at h; /-> h : 29167.01 ≤ quantity  ⊢ False -/ linarith [S.res.2]⟩
```
